# Ionisation energy of SiN¹³⁺: bounds proved in Lean

## Problem

I want rigorous lower and upper bounds on the ionisation energy of SiN¹³⁺ with its nuclei 1.1 bohr apart, in hartree. That is the ground-state energy with 7 electrons minus that with 8, at the same positions of the nuclei. The Hamiltonian is the nonrelativistic Coulomb one, with fixed point nuclei, and each energy includes their repulsion. The Lean file below gives their positions in bohr. Each energy is the infimum over states of every spin.

## Result

The exact value is between 0 and 63.2881.

## The claim in Lean 4

```lean
import Mathlib

open MeasureTheory

abbrev Space := EuclideanSpace ℝ (Fin 3)

/-- `N` quantum particles: their masses, their potential energy, and a condition on their wave function. -/
structure Particles (N : ℕ) where
  mass : Fin N → ℝ
  potential : (Fin N → Space) → ℝ
  Allowed : ((Fin N → Space) → ℝ) → Prop

def Particles.IsState {N : ℕ} (S : Particles N) (ψ : (Fin N → Space) → ℝ) : Prop :=
  ContDiff ℝ (⊤ : ℕ∞) ψ ∧ HasCompactSupport ψ ∧ S.Allowed ψ ∧ ∫ x, ψ x ^ 2 = 1

noncomputable def kinetic {N : ℕ} (mass : Fin N → ℝ) (ψ : (Fin N → Space) → ℝ)
    (x : Fin N → Space) : ℝ :=
  ∑ i, ∑ k, fderiv ℝ ψ x (Pi.single i (EuclideanSpace.single k 1)) ^ 2 / (2 * mass i)

noncomputable def Particles.energy {N : ℕ} (S : Particles N) (ψ : (Fin N → Space) → ℝ) : ℝ :=
  ∫ x, (kinetic S.mass ψ x + S.potential x * ψ x ^ 2)

noncomputable def Particles.groundEnergy {N : ℕ} (S : Particles N) : ℝ :=
  sInf (S.energy '' {ψ | S.IsState ψ})

/-- The Pauli principle for electrons, of which the first `up` have spin up and the rest spin down. -/
def Pauli {N : ℕ} (up : ℕ) (ψ : (Fin N → Space) → ℝ) : Prop :=
  ∀ i j : Fin N, i ≠ j → (i.val < up ↔ j.val < up) → ∀ x, ψ (x ∘ Equiv.swap i j) = -ψ x

/-- The Coulomb energy of electrons at `x`, among nuclei given as (charge, position). -/
noncomputable def coulomb {N : ℕ} (nuclei : List (ℝ × Space)) (x : Fin N → Space) : ℝ :=
  ∑ i, ((∑ j ∈ Finset.Iio i, 1 / ‖x i - x j‖) - (nuclei.map fun n => n.1 / ‖x i - n.2‖).sum)

/-- The Coulomb repulsion of the nuclei, with each pair counted once. -/
noncomputable def nuclearRepulsion : List (ℝ × Space) → ℝ
  | [] => 0
  | n :: rest => (rest.map fun m => n.1 * m.1 / ‖n.2 - m.2‖).sum + nuclearRepulsion rest

/-- `N` electrons, `up` of them with spin up, among fixed nuclei. -/
noncomputable def molecule (N up : ℕ) (nuclei : List (ℝ × Space)) : Particles N where
  mass _ := 1
  potential x := coulomb nuclei x + nuclearRepulsion nuclei
  Allowed := Pauli up

/-- The same particles, with a further condition on their wave function. -/
def Particles.restrict {N : ℕ} (S : Particles N) (P : ((Fin N → Space) → ℝ) → Prop) : Particles N :=
  { S with Allowed := fun ψ => S.Allowed ψ ∧ P ψ }

/-- The same particles, with `V` added to their potential energy. -/
def Particles.perturb {N : ℕ} (S : Particles N) (V : (Fin N → Space) → ℝ) : Particles N :=
  { S with potential := fun x => S.potential x + V x }

/-- The energy levels, by the min-max principle. They are counted from 0, with multiplicity. -/
noncomputable def Particles.level {N : ℕ} (S : Particles N) (k : ℕ) : ℝ :=
  sInf {E | ∃ ψ : Fin (k + 1) → (Fin N → Space) → ℝ, ∀ c : Fin (k + 1) → ℝ, ∑ a, c a ^ 2 = 1 →
    S.IsState (∑ a, c a • ψ a) ∧ S.energy (∑ a, c a • ψ a) ≤ E}

noncomputable def mean {N : ℕ} (f ψ : (Fin N → Space) → ℝ) : ℝ :=
  ∫ x, f x * ψ x ^ 2

/-- The value of `A` in the ground state, or its least value if there are several: the lower limit of
`A ψ` as the energy of `ψ` tends to the lowest. -/
noncomputable def Particles.groundValue {N : ℕ} (S : Particles N) (A : ((Fin N → Space) → ℝ) → ℝ) : ℝ :=
  sSup {a | ∃ ε > 0, ∀ ψ, S.IsState ψ → S.energy ψ ≤ S.groundEnergy + ε → a ≤ A ψ}

noncomputable def nuclei : List (ℝ × Space) :=
  [(14, !₂[0, 0, -0.367]), (7, !₂[0, 0, 0.733])]

noncomputable def quantity : ℝ :=
  (molecule 7 4 nuclei).groundEnergy
    - (molecule 8 4 nuclei).groundEnergy

def Claim (bound : ℝ) : Prop :=
  bound ≤ quantity
```

## Numerical facts

These assertions were checked in ball arithmetic. The proof assumes them, as the proposition `Facts` about exact real numbers, with their definitions in the namespace `Numerics`. A body of `...` stands for an array in the certificate.

```python
def qm_choices(n: Nat, up: Nat) -> Nat:
    return n if n <= up else n - up

def qm_swap(a: Nat, b: Nat, i: Nat) -> Nat:
    return b if i == a else a if i == b else i

# The number of permutations of n electrons that keep each one's spin.
def qm_perms(n: Nat, up: Nat) -> Nat:
    return 1 if n == 0 else qm_choices(n, up) * qm_perms(n - 1, up)

# Where the p-th of them sends i.
def qm_perm(n: Nat, up: Nat, p: Nat, i: Nat) -> Nat:
    w = qm_choices(n, up)
    return i if n == 0 else qm_swap(n - 1, n - 1 - p % w, qm_perm(n - 1, up, p // w, i))

def qm_perm_sign(n: Nat, up: Nat, p: Nat) -> Real:
    w = qm_choices(n, up)
    return 1 if n == 0 else (1 if p % w == 0 else -1) * qm_perm_sign(n - 1, up, p // w)

def cel(t: Real) -> Real:
    s = abs(sin(t)) + 0.00001
    return s * s / max(s, abs(t) - 0.00001)
assert all(14*cel(real(i)/100000-5)+7*cel(real(i)/100000-5-pi/2) <= 13.5808 for i in range(1000001))
```

## Proof

Comments that start with `-->` or `/->` are Lean's own output: what is new in the first goal and its hypotheses before the next tactic, apart from very long entries. In them, … is a subterm that hasn't changed since that goal or hypothesis was last shown.

```lean
-- Left out here: 1159 repetitive declarations (Config, unit, unitOf, …, Facts).
section
section
open QM Real
lemma celb (t c:ℝ) (h:|t-c|≤0.00001) : sin t^2/|t| ≤ Numerics.cel c := by
  have a:|sin t|≤|sin c|+0.00001 := by linarith [abs_sin_sub_sin_le t c,abs_sub_abs_le_abs_sub (sin t) (sin c)]
  have b:|c|-0.00001≤|t| := by linarith [abs_sub_abs_le_abs_sub c t,abs_sub_comm c t]
  have d:|sin t|≤|t| := abs_sin_le_abs
  simp only [Numerics.cel]
  --> ⊢ sin t ^ 2 / |t| ≤ (|sin c| + 1e-5) * (|sin c| + 1e-5) / max (|sin c| + 1e-5) (|c| - 1e-5)
  apply div_le_of_le_mul₀ (by positivity) (by positivity)
  --> ⊢ sin t ^ 2 ≤ (|sin c| + 1e-5) * (|sin c| + 1e-5) / max (|sin c| + 1e-5) (|c| - 1e-5) * |t|
  rw [div_mul_eq_mul_div,le_div_iff₀ (by positivity),←sq_abs,sq]
  --> ⊢ |sin t| * |sin t| * max (|sin c| + 1e-5) (|c| - 1e-5) ≤ (|sin c| + 1e-5) * (|sin c| + 1e-5) * |t|
  rcases max_choice (|sin c|+0.00001) (|c|-0.00001) with e|e <;> rw [e]
  --> e : max (|sin c| + 1e-5) (|c| - 1e-5) = |sin c| + 1e-5
  --> ⊢ |sin t| * |sin t| * (|sin c| + 1e-5) ≤ (|sin c| + 1e-5) * (|sin c| + 1e-5) * |t|
  · rw [mul_right_comm];/-> ⊢ |sin t| * (|sin c| + 1e-5) * |sin t| ≤ (|sin c| + 1e-5) * (|sin c| + 1e-5) * |t| -/ gcongr
  --> e : max (|sin c| + 1e-5) (|c| - 1e-5) = |c| - 1e-5
  --> ⊢ |sin t| * |sin t| * (|c| - 1e-5) ≤ (|sin c| + 1e-5) * (|sin c| + 1e-5) * |t|
  · gcongr;rw [←e];/-> ⊢ 0 ≤ max (|sin c| + 1e-5) (|c| - 1e-5) -/ positivity
lemma trig (h:A.Facts) (t:ℝ) : 14*(sin t^2/|t|)+7*(sin (t-π/2)^2/|t-π/2|)≤13.5808 := by
  by_cases b:|t|≤5
  --> b : |t| ≤ 5
  · rw [abs_le] at b
    --> b : -5 ≤ t ∧ t ≤ 5
    have l:=Nat.floor_le (a:=(t+5)*100000) (by linarith)
    --> l : ↑⌊(t + 5) * 100000⌋₊ ≤ (t + 5) * 100000
    have u:=Nat.lt_floor_add_one ((t+5)*100000)
    --> u : (t + 5) * 100000 < ↑⌊(t + 5) * 100000⌋₊ + 1
    generalize ⌊(t+5)*100000⌋₊=i at l u
    --> i : ℕ;  l : ↑i ≤ (t + 5) * 100000;  u : (t + 5) * 100000 < ↑i + 1
    have:=h.1 i (by have:(i:ℝ)<1000001:=by linarith
                    --> ⊢ i < 1000001
                    exact_mod_cast this)
    --> this : 14 * Numerics.cel (↑i / 100000 - 5) + 7 * Numerics.cel (↑i / 100000 - 5 - π / 2) ≤ 13.5808
    have p:=celb t (i/100000-5) (by rw [abs_le];/-> ⊢ -1e-5 ≤ t - (↑i / 100000 - 5) ∧ t - (↑i / 100000 - 5) ≤ 1e-5 -/ constructor<;>linarith)
    --> p : sin t ^ 2 / |t| ≤ Numerics.cel (↑i / 100000 - 5)
    have q:=celb (t-π/2) (i/100000-5-π/2) (by rw [abs_le];/-> ⊢ -1e-5 ≤ t - π / 2 - (↑i / 100000 - 5 - π / 2) ∧ t - π / 2 - (↑i / 100000 - 5 - π / 2) ≤ 1e-5 -/ constructor<;>linarith)
    --> q : sin (t - π / 2) ^ 2 / |t - π / 2| ≤ Numerics.cel (↑i / 100000 - 5 - π / 2)
    linarith
  --> b : ¬|t| ≤ 5
  · have k (s:ℝ) (h:2≤|s|): sin s^2/|s|≤1/2 := by
      rw [div_le_iff₀ (by linarith)];/-> ⊢ sin s ^ 2 ≤ 1 / 2 * |s| -/ linarith [sin_sq_le_one s]
    linarith [k t (by linarith),k (t-π/2) (by linarith [abs_sub_abs_le_abs_sub t (π/2),abs_of_pos pi_div_two_pos,pi_le_four])]
noncomputable def cA:Space:=!₂[0,0,-0.367]
noncomputable def cB:Space:=!₂[0,0,0.733]
noncomputable def vv (x:Space):ℝ:= -14/‖x-cA‖+ -7/‖x-cB‖
noncomputable def th (x:Space):ℝ:=π/(11/5)*(x 2+0.367)
@[fun_prop] lemma wv:Weight vv:=by unfold vv;fun_prop
lemma cost (h:A.Facts) (x:Space):14*(sin (th x)^2/‖x-cA‖)+7*(cos (th x)^2/‖x-cB‖)+(π/(11/5))^2/2≤20.413:=by
  have k (c:Space) (t:ℝ) (e:t=π/(11/5)*(x-c) 2):sin t^2/‖x-c‖≤π/(11/5)*(sin t^2/|t|):=by
    by_cases z:t=0
    --> z : t = 0
    · simp [z]
    --> z : ¬t = 0
    have:|t|≤π/(11/5)*‖x-c‖:=by
      rw [e,abs_mul,abs_of_pos (by positivity)];gcongr;/-> ⊢ |(x - c).ofLp 2| ≤ ‖x - c‖ -/ exact PiLp.norm_apply_le (x-c) 2
    calc _ = π/(11/5)*(sin t^2/(π/(11/5)*‖x-c‖)):=by field_simp
      _ ≤ _:=by gcongr
  have a:=k cA (th x) (by simp [th,cA])
  --> a : sin (th x) ^ 2 / ‖x - cA‖ ≤ π / (11 / 5) * (sin (th x) ^ 2 / |th x|)
  have b:=k cB (th x-π/2) (by simp [th,cB];/-> ⊢ π / (11 / 5) * (x.ofLp 2 + 0.367) - π / 2 = π / (11 / 5) * (x.ofLp 2 - 0.733) -/ ring)
  --> b : sin (th x - π / 2) ^ 2 / ‖x - cB‖ ≤ π / (11 / 5) * (sin (th x - π / 2) ^ 2 / |th x - π / 2|)
  have c:=mul_le_mul_of_nonneg_left (trig h (th x)) pi_pos.le
  --> c : π * (14 * (sin (th x) ^ 2 / |th x|) + 7 * (sin (th x - π / 2) ^ 2 / |th x - π / 2|)) ≤ π * 13.5808
  rw [sin_sub_pi_div_two,neg_sq] at b c
  --> b : cos (th x) ^ 2 / ‖x - cB‖ ≤ π / (11 / 5) * (cos (th x) ^ 2 / |th x - π / 2|)
  --> c : π * (14 * (sin (th x) ^ 2 / |th x|) + 7 * (cos (th x) ^ 2 / |th x - π / 2|)) ≤ π * 13.5808
  have:π^2≤9.87:=by nlinarith [pi_pos,pi_lt_d6]
  linarith [pi_lt_d6]
lemma ims1 (h:A.Facts) {u:Space→ℝ} (hu:Test u):∃ f g,Test f∧Test g∧(∀x,f x=cos (th x)*u x)∧(∀x,g x=sin (th x)*u x)∧
    form₁ (fun x=> -14/‖x-cA‖) f f+form₁ (fun x=> -7/‖x-cB‖) g g≤form₁ vv u u+20.413*∫x,u x^2:=by
  have s:ContDiff ℝ (⊤:ℕ∞) th:=by unfold th;/-> ⊢ ContDiff ℝ ↑⊤ fun x => π / (11 / 5) * (x.ofLp 2 + 0.367) -/ fun_prop
  have d:Differentiable ℝ th:=by unfold th;/-> ⊢ Differentiable ℝ fun x => π / (11 / 5) * (x.ofLp 2 + 0.367) -/ fun_prop
  have f:=hu.smooth_mul s.cos
  --> f : Test fun x => cos (th x) * u x
  have g:=hu.smooth_mul s.sin
  --> g : Test fun x => sin (th x) * u x
  refine ⟨_,_,f,g,fun _=>rfl,fun _=>rfl,?_⟩
  --> ⊢ ((form₁ (fun x => -14 / ‖x - cA‖) (fun x => cos (th x) * u x) fun x => cos (th x) * u x) + form₁ (fun x => -7 / ‖x - cB‖) (fun x => sin (th x) * u x) fun x => sin (th x) * u x) ≤ …
  have p (v x:Space):pd v th x=π/(11/5)*v 2:=by
    apply pd_of_line (d x)
    --> ⊢ HasDerivAt (fun t => th (x + t • v)) (π / (11 / 5) * v.ofLp 2) 0
    simpa [th] using ((((hasDerivAt_id (0:ℝ)).mul_const (v 2)).const_add (x 2)).add_const 0.367).const_mul (π/(11/5))
  have I {w:Space→ℝ} (v:Space→ℝ) (a:Test w) (b:Weight v):Integrable fun x=>∑k,pd (unit k) w x*pd (unit k) w x/2+v x*(w x*w x):=by fun_prop
  have a:=I (fun x=> -14/‖x-cA‖) f (by fun_prop)
  --> a : Integrable (fun x => ∑ k, pd (unit k) (fun x => cos (th x) * u x) x * pd (unit k) (fun x => cos (th x) * u x) x / 2 + -14 / ‖x - cA‖ * (cos (th x) * u x * (cos (th x) * u x))) volume
  have b:=I (fun x=> -7/‖x-cB‖) g (by fun_prop)
  --> b : Integrable (fun x => ∑ k, pd (unit k) (fun x => sin (th x) * u x) x * pd (unit k) (fun x => sin (th x) * u x) x / 2 + -7 / ‖x - cB‖ * (sin (th x) * u x * (sin (th x) * u x))) volume
  unfold form₁
  rw [←integral_const_mul,←integral_add a b,←integral_add (I _ hu wv) (by fun_prop)]
  refine integral_mono (a.add b) (by fun_prop) fun x=>?_
  --> x : Space
  --> ⊢ ∑ k, pd (unit k) (fun x => cos (th x) * u x) x * pd (unit k) (fun x => cos (th x) * u x) x / 2 + -14 / ‖x - cA‖ * (cos (th x) * u x * (cos (th x) * u x)) + (∑ k, pd (unit k) (fun x => sin (th x) * u x) x * pd (unit k) (fun x => sin (th x) * u x) x / 2 + -7 / ‖x - cB‖ * (sin (th x) * u x * (sin (th x) * u x))) ≤ ∑ k, pd (unit k) u x * pd (unit k) u x / 2 + vv x * (u x * u x) + 20.413 * u x ^ 2
  simp only [pd_mul (d x).cos hu.differentiableAt,pd_mul (d x).sin hu.differentiableAt,pd_comp (hasDerivAt_cos _) (d x),pd_comp (hasDerivAt_sin _) (d x),p,Fin.sum_univ_three]
  rw [show unit 0 2=0 by simp [unit],show unit 1 2=0 by simp [unit],show unit 2 2=1 by simp [unit]]
  have c:=mul_le_mul_of_nonneg_right (cost h x) (sq_nonneg (u x))
  --> c : (14 * (sin (th x) ^ 2 / ‖x - cA‖) + 7 * (cos (th x) ^ 2 / ‖x - cB‖) + (π / (11 / 5)) ^ 2 / 2) * u x ^ 2 ≤ 20.413 * u x ^ 2
  --> ⊢ (long)
  unfold vv
  linear_combination c+((pd (unit 0) u x^2+pd (unit 1) u x^2+pd (unit 2) u x^2)/2+((π/(11/5))^2/2-14/‖x-cA‖-7/‖x-cB‖)*u x^2)*sin_sq_add_cos_sq (th x)
lemma orb (Z:ℝ) (z:0<Z) (c:Space) (w:Space→ℝ) (m:Measurable w) (b:∀x,|w x|≤1):∃p:Space→ℝ,Rapid p∧(∫x,p x^2)≤1∧∀f u:Space→ℝ,Test f→(∀x,f x=w x*u x)→ -Z^2/8*(∫x,f x^2)-3*Z^2/8*(∫x,p x*u x)^2≤form₁ (fun x=> -Z/‖x-c‖) f f:=by
  have e:hydrogenShells 1={(0,0,0)}:=by decide
  have q:(0,0,0)∈hydrogenShells 1:=by simp [e]
  have t:=trial_hydrogenState z q
  --> t : Trial (hydrogenState Z (0, 0, 0))
  have n:=hydrogenState_orthonormal z q q
  --> n : ∫ (x : Space), hydrogenState Z (0, 0, 0) x * hydrogenState Z (0, 0, 0) x = if (0, 0, 0) = (0, 0, 0) then 1 else 0
  have G:=fun f hf=>hydrogen_shells (f:=f) z c 1 hf
  --> G : ∀ (f : Space → ℝ), Test f → (bohrLevel Z 1 * ∫ (x : Space), f x ^ 2) - ∑ q ∈ hydrogenShells 1, (bohrLevel Z 1 - bohrLevel Z (q.2.2 + q.1)) * (∫ (x : Space), hydrogenState Z q (x - c) * f x) ^ 2 ≤ form₁ (fun x => -Z / ‖x - c‖) f f
  simp only [e,Finset.sum_singleton] at G
  --> G : ∀ (f : Space → ℝ), Test f → … - (bohrLevel Z 1 - bohrLevel Z (0 + 0)) * (∫ (x : Space), hydrogenState Z (0, 0, 0) (x - c) * f x) ^ 2 ≤ form₁ (fun x => -Z / ‖x - c‖) f f
  generalize hydrogenState Z (0,0,0)=H at *
  --> H : Space → ℝ;  t : Trial H;  n : ∫ (x : Space), H x * H x = if (0, 0, 0) = (0, 0, 0) then 1 else 0
  --> G : ∀ (f : Space → ℝ), Test f → … - … * (∫ (x : Space), H (x - c) * f x) ^ 2 ≤ form₁ (fun x => -Z / ‖x - c‖) f f
  have r:Rapid fun x=>H (x-c):=Trial.rapid (by fun_prop)
  have R:Rapid fun x=>H (x-c)*w x:=⟨r.1.mul m,fun n=>(r.2 n).imp fun C h x=>le_trans (by
    --> n : ℕ;  C : ℝ;  h : ∀ (x : Space), (1 + ‖x‖) ^ n * |H (x - c)| ≤ C;  x : Space
    --> ⊢ (1 + ‖x‖) ^ n * |H (x - c) * w x| ≤ (1 + ‖x‖) ^ n * |H (x - c)|
    rw [abs_mul];gcongr;exact mul_le_of_le_one_right (abs_nonneg _) (b x)) (h x)⟩
  refine ⟨_,R,?_,fun f u hf k=>?_⟩
  --> ⊢ ∫ (x : Space), (H (x - c) * w x) ^ 2 ≤ 1
  · rw [if_pos rfl,←integral_sub_right_eq_self _ c] at n
    --> n : ∫ (x : Space), H (x - c) * H (x - c) ∂volume = 1
    simp only [←sq] at n
    --> n : ∫ (x : Space), H (x - c) ^ 2 ∂volume = 1
    rw [←n]
    --> ⊢ ∫ (x : Space), (H (x - c) * w x) ^ 2 ≤ ∫ (x : Space), H (x - c) ^ 2 ∂volume
    refine integral_mono R.memLp.integrable_sq r.memLp.integrable_sq fun x=>?_
    --> x : Space  ⊢ (H (x - c) * w x) ^ 2 ≤ H (x - c) ^ 2
    simp only [mul_pow]
    --> ⊢ H (x - c) ^ 2 * w x ^ 2 ≤ H (x - c) ^ 2
    exact mul_le_of_le_one_right (sq_nonneg _) ((sq_le_one_iff_abs_le_one _).2 (b x))
  --> f u : Space → ℝ;  hf : Test f;  k : ∀ (x : Space), f x = w x * u x
  --> ⊢ … - 3 * Z ^ 2 / 8 * (∫ (x : Space), H (x - c) * w x * u x) ^ 2 ≤ form₁ (fun x => -Z / ‖x - c‖) f f
  · refine le_trans (le_of_eq ?_) (G f hf)
    --> ⊢ … = (bohrLevel Z 1 * ∫ (x : Space), f x ^ 2) - (bohrLevel Z 1 - bohrLevel Z (0 + 0)) * (∫ (x : Space), H (x - c) * f x) ^ 2
    simp only [k,mul_assoc,bohrLevel];push_cast;/-> ⊢ (-Z ^ 2 / 8 * ∫ (x : Space), (w x * u x) ^ 2) - 3 * Z ^ 2 / 8 * (∫ (x : Space), H (x - c) * (w x * u x)) ^ 2 = (-(Z / (1 + 1)) ^ 2 / 2 * ∫ (x : Space), (w x * u x) ^ 2) - (-(Z / (1 + 1)) ^ 2 / 2 - -(Z / (0 + 1)) ^ 2 / 2) * (∫ (x : Space), H (x - c) * (w x * u x)) ^ 2 -/ ring
lemma fill (h:A.Facts) {ψ:Config 8→ℝ} (t:Test ψ) (P:Pauli 4 ψ): -63.288*(∫x,ψ x^2)≤(∫x,gradSqOf 7 ψ x)/2+∫x,vv (x 7)*ψ x^2:=by
  obtain ⟨p,p1,p2,p3⟩:=orb 14 (by simp) cA (fun x=>cos (th x)) (by unfold th;fun_prop) fun _=>abs_cos_le_one _
  --> p : Space → ℝ;  p1 : Rapid p;  p2 : ∫ (x : Space), p x ^ 2 ≤ 1
  --> p3 : ∀ (f u : Space → ℝ), Test f → (∀ (x : Space), f x = cos (th x) * u x) → (-14 ^ 2 / 8 * ∫ (x : Space), f x ^ 2) - 3 * 14 ^ 2 / 8 * (∫ (x : Space), p x * u x) ^ 2 ≤ form₁ (fun x => -14 / ‖x - cA‖) f f
  obtain ⟨q,q1,q2,q3⟩:=orb 7 (by simp) cB (fun x=>sin (th x)) (by unfold th;fun_prop) fun _=>abs_sin_le_one _
  --> q : Space → ℝ;  q1 : Rapid q;  q2 : ∫ (x : Space), q x ^ 2 ≤ 1
  --> q3 : ∀ (f u : Space → ℝ), Test f → (∀ (x : Space), f x = sin (th x) * u x) → (-7 ^ 2 / 8 * ∫ (x : Space), f x ^ 2) - 3 * 7 ^ 2 / 8 * (∫ (x : Space), q x * u x) ^ 2 ≤ form₁ (fun x => -7 / ‖x - cB‖) f f
  have F:=filling_squares (t:=Finset.range 1) (w:=fun _=>73.5) (f:=fun _=>p) (e:= -44.913) 1 (by simp) P t wv (fun _ _=>p1) (by norm_num) (by
    --> ⊢ ∀ (u : Space → ℝ), Test u → -44.913 * ∫ (y : Space), u y ^ 2 ≤ form₁ vv u u + ∑ a ∈ Finset.range 1, 73.5 * (∫ (y : Space), p y * u y) ^ 2
    intro u hu
    --> u : Space → ℝ;  hu : Test u
    obtain ⟨f,g,a,b,c,d,e⟩:=ims1 h hu
    --> f g : Space → ℝ;  a : Test f;  b : Test g;  c : ∀ (x : Space), f x = cos (th x) * u x
    --> d : ∀ (x : Space), g x = sin (th x) * u x
    --> e : form₁ (fun x => -14 / ‖x - cA‖) f f + form₁ (fun x => -7 / ‖x - cB‖) g g ≤ form₁ vv u u + 20.413 * ∫ (x : Space), u x ^ 2
    have k:=p3 f u a c
    --> k : (-14 ^ 2 / 8 * ∫ (x : Space), f x ^ 2) - 3 * 14 ^ 2 / 8 * (∫ (x : Space), p x * u x) ^ 2 ≤ form₁ (fun x => -14 / ‖x - cA‖) f f
    have l:=hydrogen_shells (Z:=7) (by simp) cB 0 b
    --> l : (bohrLevel 7 0 * ∫ (x : Space), g x ^ 2) - ∑ q ∈ hydrogenShells 0, (bohrLevel 7 0 - bohrLevel 7 (q.2.2 + q.1)) * (∫ (x : Space), hydrogenState 7 q (x - cB) * g x) ^ 2 ≤ form₁ (fun x => -7 / ‖x - cB‖) g g
    simp only [show hydrogenShells 0=∅ by decide,Finset.sum_empty,bohrLevel,Nat.cast_zero] at l
    --> l : (-(7 / (0 + 1)) ^ 2 / 2 * ∫ (x : Space), g x ^ 2) - 0 ≤ form₁ (fun x => -7 / ‖x - cB‖) g g
    have n:(∫x,f x^2)+(∫x,g x^2)=∫x,u x^2:=by
      rw [←integral_add (by fun_prop) (by fun_prop)]
      --> ⊢ ∫ (a : Space), f a ^ 2 + g a ^ 2 = ∫ (x : Space), u x ^ 2
      simp [c,d,mul_pow,←add_mul]
    rw [Finset.sum_range_one];/-> ⊢ -44.913 * ∫ (y : Space), u y ^ 2 ≤ form₁ vv u u + 73.5 * (∫ (y : Space), p y * u y) ^ 2 -/ linarith)
  --> F : (↑(spinCount 8 4 1) * -44.913 - ∑ a ∈ Finset.range 1, 73.5 * ∫ (y : Space), p y ^ 2) * ∫ (x : Config 8), ψ x ^ 2 ≤ ∑ i with spin 4 i = 1, ((∫ (x : Config 8), gradSqOf i ψ x) / 2 + ∫ (x : Config 8), vv (x i) * ψ x ^ 2)
  rw [Finset.sum_range_one,Finset.sum_eq_card_nsmul (b:=(∫x,gradSqOf 7 ψ x)/2+∫x,vv (x 7)*ψ x^2)] at F
  --> F : (↑(spinCount 8 4 1) * -44.913 - 73.5 * ∫ (y : Space), p y ^ 2) * ∫ (x : Config 8), ψ x ^ 2 ≤ {i | spin 4 i = 1}.card • ((∫ (x : Config 8), gradSqOf 7 ψ x) / 2 + ∫ (x : Config 8), vv (x 7) * ψ x ^ 2)
  · rw [show (Finset.univ.filter fun i:Fin 8=>spin 4 i=1).card=4 by decide,show spinCount 8 4 1=4 from rfl,nsmul_eq_mul] at F
    --> F : (↑4 * -44.913 - 73.5 * ∫ (y : Space), p y ^ 2) * ∫ (x : Config 8), ψ x ^ 2 ≤ ↑4 * …
    have:0≤∫x,ψ x^2:=by positivity
    push_cast at F
    --> F : (4 * -44.913 - 73.5 * ∫ (y : Space), p y ^ 2) * ∫ (x : Config 8), ψ x ^ 2 ≤ 4 * …
    nlinarith
  --> F : (↑(spinCount 8 4 1) * -44.913 - 73.5 * ∫ (y : Space), p y ^ 2) * ∫ (x : Config 8), ψ x ^ 2 ≤ …
  --> ⊢ ∀ a ∈ {i | spin 4 i = 1}, (∫ (x : Config 8), gradSqOf a ψ x) / 2 + ∫ (x : Config 8), vv (x a) * ψ x ^ 2 = …
  · intro i hi
    --> i : Fin 8;  hi : i ∈ {i | spin 4 i = 1}
    --> ⊢ (∫ (x : Config 8), gradSqOf i ψ x) / 2 + ∫ (x : Config 8), vv (x i) * ψ x ^ 2 = …
    have e:=Exchanges.of_pauli P (i:=7) (j:=i) (by revert i;/-> ⊢ ∀ i ∈ {i | spin 4 i = 1}, ↑7 < 4 ↔ ↑i < 4 -/ decide)
    --> e : Exchanges (Equiv.swap 7 i) ψ
    rw [←e.gradSqOf_eq 7,←e.mean_eq fun x=>vv (x 7)];/-> ⊢ … = (∫ (x : Config 8), gradSqOf ((Equiv.swap 7 i) 7) ψ x) / 2 + ∫ (x : Fin 8 → Space), vv ((x ∘ ⇑(Equiv.swap 7 i)) 7) * ψ x ^ 2 -/ simp
end
end

-- Module B
section
section
open QM
noncomputable def den {n} (E:ℝ) (f:Config n→ℝ) (x:Config n):ℝ:=kinetic (fun _=>1) f x+(molecule n 4 nuclei).potential x*f x^2-E*f x^2
lemma deni {n} (E) {f:Config n→ℝ} (t:Test f):Integrable (den E f):=by unfold den;/-> ⊢ Integrable (fun x => kinetic (fun x => 1) f x + (molecule n 4 nuclei).potential x * f x ^ 2 - E * f x ^ 2) volume -/ fun_prop
lemma dene {n} (E) {f:Config n→ℝ} (t:Test f):∫x,den E f x=(molecule n 4 nuclei).energy f-E*∫x,f x^2:=by
  unfold den;rw [integral_sub (by fun_prop) (by fun_prop),integral_const_mul];/-> ⊢ (∫ (a : Config n), kinetic (fun x => 1) f a + (molecule n 4 nuclei).potential a * f a ^ 2) - E * ∫ (a : Config n), f a ^ 2 = … -/ rfl
lemma pot (x:Config 8):(molecule 8 4 nuclei).potential x=(molecule 7 4 nuclei).potential (fun i=>x i.castSucc)+vv (x 7)+∑j:Fin 7,1/‖x 7-x j.castSucc‖:=by
  have k {n} (i:Fin n):Finset.Iio i=Finset.univ.filter (fun j => j < i):=by ext;/-> ⊢ a✝ ∈ Finset.Iio i ↔ a✝ ∈ {j | j < i} -/ simp
  simp only [molecule,coulomb,k,Finset.sum_filter]
  --> ⊢ ∑ x_1, ((∑ a, if a < x_1 then 1 / ‖x x_1 - x a‖ else 0) - (List.map (fun n => n.1 / ‖x x_1 - n.2‖) nuclei).sum) + nuclearRepulsion nuclei = ∑ x_1, ((∑ x_2, if x_2 < x_1 then 1 / ‖x x_1.castSucc - x x_2.castSucc‖ else 0) - (List.map (fun n => n.1 / ‖x x_1.castSucc - n.2‖) nuclei).sum) + nuclearRepulsion nuclei + vv (x 7) + ∑ j, 1 / ‖x 7 - x j.castSucc‖
  simp [Fin.sum_univ_eight,Fin.sum_univ_seven,nuclei,vv,cA,cB];ring
noncomputable def SS:=Slice.several (Fin.castSucc (n:=7)) (Fin.castSucc_injective 7)
noncomputable def GG (n):=(molecule n 4 nuclei).groundEnergy
lemma upp (h:A.Facts):GG 7-63.288≤GG 8:=by
  refine (regular_molecule _ _ _).le_groundEnergy_iff.2 fun ψ t P=>?_
  --> ψ : (Fin 8 → Space) → ℝ;  t : Test ψ;  P : (molecule 8 4 nuclei).Allowed ψ
  --> ⊢ (GG 7 - 63.288) * ∫ (x : Fin 8 → Space), ψ x ^ 2 ≤ (molecule 8 4 nuclei).energy ψ
  have w:=Weight.molecule (N:=7) 4 nuclei
  --> w : Weight (molecule 7 4 nuclei).potential
  have L:=((SS.lifts_sq t.rapid).const_mul (GG 7)).le ((Slice.Lifts.sum Finset.univ fun a _=>(lifts_gradSqOf t (Fin.castSucc_injective 7) a (w:=fun _=>1) (by fun_prop)).div_const 2).add (SS.lifts_mean t.rapid w)) (by
    --> ⊢ ∀ (x : Config (7 + 1)), GG 7 * ∫ (y : Config 7), (fun y => ψ (SS.put x y)) y ^ 2 ≤ ∑ a, (∫ (y : Config 7), 1 * gradSqOf a (fun y => ψ (SS.put x y)) y) / 2 + ∫ (y : Config 7), (molecule 7 4 nuclei).potential y * (fun y => ψ (SS.put x y)) y ^ 2
    intro x
    --> x : Config (7 + 1)
    have:=(regular_molecule 7 4 nuclei).le_groundEnergy_iff.1 le_rfl _ (SS.test t x) (Slice.several_pauli _ P x (by simp))
    --> this : (molecule 7 4 nuclei).groundEnergy * ∫ (x_1 : Fin 7 → Space), ψ (SS.put x x_1) ^ 2 ≤ (molecule 7 4 nuclei).energy fun y => ψ (SS.put x y)
    rw [energy_eq w (SS.test t x).trial] at this
    --> this : … ≤ ∑ i, (∫ (x_1 : Config 7), gradSqOf i (fun y => ψ (SS.put x y)) x_1) / (2 * (molecule 7 4 nuclei).mass i) + ∫ (x_1 : Fin 7 → Space), (molecule 7 4 nuclei).potential x_1 * ψ (SS.put x x_1) ^ 2
    simpa [GG,molecule,SS] using this)
  --> L : GG 7 * ∫ (x : Config (7 + 1)), ψ x ^ 2 ≤ ∑ a, (∫ (x : Config 8), 1 * gradSqOf a.castSucc ψ x) / 2 + ∫ (x : Config (7 + 1)), (molecule 7 4 nuclei).potential (SS.get x) * ψ x ^ 2
  have F:=fill h t P
  --> F : -63.288 * ∫ (x : Config 8), ψ x ^ 2 ≤ (∫ (x : Config 8), gradSqOf 7 ψ x) / 2 + ∫ (x : Config 8), vv (x 7) * ψ x ^ 2
  have M:(∫x,(molecule 7 4 nuclei).potential (SS.get x)*ψ x^2)≤(∫x,(molecule 8 4 nuclei).potential x*ψ x^2)-∫x,vv (x 7)*ψ x^2:=by
    have e (x:Config 8):(molecule 7 4 nuclei).potential (SS.get x)=(molecule 8 4 nuclei).potential x-vv (x 7)-∑j:Fin 7,1/‖x 7-x j.castSucc‖:=by
      rw [pot,SS,Slice.several_get];/-> ⊢ ((molecule 7 4 nuclei).potential fun a => x a.castSucc) = ((molecule 7 4 nuclei).potential fun i => x i.castSucc) + vv (x 7) + ∑ j, 1 / ‖x 7 - x j.castSucc‖ - vv (x 7) - ∑ j, 1 / ‖x 7 - x j.castSucc‖ -/ ring
    simp only [e,vv]
    --> ⊢ ∫ (x : Config (7 + 1)), ((molecule 8 4 nuclei).potential x - (-14 / ‖x 7 - cA‖ + -7 / ‖x 7 - cB‖) - ∑ j, 1 / ‖x 7 - x j.castSucc‖) * ψ x ^ 2 ≤ … - ∫ (x : Fin 8 → Space), (-14 / ‖x 7 - cA‖ + -7 / ‖x 7 - cB‖) * ψ x ^ 2
    rw [←integral_sub (by fun_prop) (by fun_prop)]
    --> ⊢ … ≤ ∫ (a : Fin 8 → Space), (molecule 8 4 nuclei).potential a * ψ a ^ 2 - (-14 / ‖a 7 - cA‖ + -7 / ‖a 7 - cB‖) * ψ a ^ 2
    refine integral_mono (by fun_prop) (by fun_prop) fun x=>?_
    --> x : Config (7 + 1)
    --> ⊢ … ≤ (molecule 8 4 nuclei).potential x * ψ x ^ 2 - (-14 / ‖x 7 - cA‖ + -7 / ‖x 7 - cB‖) * ψ x ^ 2
    have:0≤(∑j:Fin 7,1/‖x 7-x j.castSucc‖)*ψ x^2:=by positivity
    linarith
  rw [energy_eq (Weight.molecule _ _) t.trial,Fin.sum_univ_castSucc]
  --> ⊢ … ≤ ∑ i, (∫ (x : Config 8), gradSqOf i.castSucc ψ x) / (2 * (molecule 8 4 nuclei).mass i.castSucc) + (∫ (x : Config 8), gradSqOf (Fin.last 7) ψ x) / (2 * (molecule 8 4 nuclei).mass (Fin.last 7)) + ∫ (x : Fin 8 → Space), (molecule 8 4 nuclei).potential x * ψ x ^ 2
  simp only [show ∀i,(molecule 8 4 nuclei).mass i=1 from fun _=>rfl,one_mul,mul_one,show Fin.last 7=7 from rfl] at L ⊢
  --> L : … ≤ ∑ x, (∫ (x_1 : Config 8), gradSqOf x.castSucc ψ x_1) / 2 + …
  --> ⊢ … ≤ ∑ x, (∫ (x_1 : Config 8), gradSqOf x.castSucc ψ x_1) / 2 + (∫ (x : Config 8), gradSqOf 7 ψ x) / 2 + …
  linarith
lemma rad {X} [NormedAddCommGroup X] {f:X→ℝ} (h:HasCompactSupport f):∃R,∀x,f x≠0→‖x‖≤R:=
  (h.isBounded.exists_norm_le).imp fun _ k x n=>k x (subset_tsupport _ n)
lemma far (R e:ℝ) (he:0<e):∃f:Space→ℝ,Test f∧(∫x,gradSq f x)<e*(∫x,f x^2)∧∀x,f x≠0→R≤‖x‖:=by
  let b:ContDiffBump (0:Space):=⟨1,2,by simp,by simp⟩
  obtain ⟨f,T,z⟩:∃f:Space→ℝ,Test f∧f 0=1:=⟨b,⟨b.contDiff,b.hasCompactSupport⟩,b.one_of_mem_closedBall (by simp [b])⟩
  have p:0<∫x,f x^2:=(T.pow 2).continuous.integral_pos_of_hasCompactSupport_nonneg_nonzero (x:=0) (T.pow 2).2 (fun _=>sq_nonneg _) (by simp [z])
  obtain ⟨s,s0,hs⟩:=exists_pos_mul_lt (mul_pos he p) (∫x,gradSq f x)
  --> s : ℝ;  s0 : 0 < s;  hs : (∫ (x : Space), gradSq f x) * s < e * ∫ (x : Space), f x ^ 2
  obtain ⟨t,t0,rfl⟩:∃t:ℝ,0<t∧t^2=s:=⟨√s,by positivity,Real.sq_sqrt s0.le⟩
  obtain ⟨M,m⟩:=rad T.2
  --> M : ℝ;  m : ∀ (x : Space), f x ≠ 0 → ‖x‖ ≤ M
  obtain ⟨a,ha⟩:=NormedSpace.exists_lt_norm ℝ Space (M+t*R)
  --> a : Space;  ha : M + t * R < ‖a‖
  have S:=similarity₁ (.refl ℝ Space) a t0
  --> S : ∀ (f : Space → ℝ), ∫ (y : Space), f (t • (LinearIsometryEquiv.refl ℝ Space) y + a) = (∫ (y : Space), f y) / t ^ 3 ∧ (Test f → Test fun y => f (t • (LinearIsometryEquiv.refl ℝ Space) y + a)) ∧ ∀ (y : Space), gradSq (fun y => f (t • (LinearIsometryEquiv.refl ℝ Space) y + a)) y = t ^ 2 * gradSq f (t • (LinearIsometryEquiv.refl ℝ Space) y + a)
  refine ⟨_,(S f).2.1 T,?_,fun x n=>?_⟩
  --> ⊢ ∫ (x : Space), gradSq (fun y => f (t • (LinearIsometryEquiv.refl ℝ Space) y + a)) x < e * ∫ (x : Space), f (t • (LinearIsometryEquiv.refl ℝ Space) x + a) ^ 2
  · simp only [(S f).2.2]
    --> ⊢ ∫ (x : Space), t ^ 2 * gradSq f … < e * ∫ (x : Space), f (t • (LinearIsometryEquiv.refl ℝ Space) x + a) ^ 2
    rw [integral_const_mul,(S _).1,(S fun x=>f x^2).1,←mul_div_assoc,←mul_div_assoc,mul_comm]
    --> ⊢ (∫ (y : Space), gradSq f y) * t ^ 2 / t ^ 3 < (e * ∫ (y : Space), f y ^ 2) / t ^ 3
    gcongr ?_/_
  --> x : Space;  n : f (t • (LinearIsometryEquiv.refl ℝ Space) x + a) ≠ 0
  · have k:‖t•x+a‖≤M:=m _ n
    have l:=norm_sub_le (t•x+a) (t•x)
    --> l : ‖t • x + a - t • x‖ ≤ ‖t • x + a‖ + ‖t • x‖
    simp [norm_smul,abs_of_pos t0] at l
    --> l : ‖a‖ ≤ ‖t • x + a‖ + t * ‖x‖
    nlinarith
lemma fub (f:Config 7→ℝ) (g:Space→ℝ) (a:Integrable f) (b:Integrable g):Integrable (fun x:Config 8=>g (x 7)*f (fun i=>x i.castSucc))∧(∫x:Config 8,g (x 7)*f (fun i=>x i.castSucc))=(∫x,g x)*∫x,f x:=by
  have m:=volume_preserving_piFinSuccAbove (fun _:Fin 8=>Space) (Fin.last 7)
  --> m : MeasurePreserving (⇑(MeasurableEquiv.piFinSuccAbove (fun x => Space) (Fin.last 7))) volume volume
  simp only [←Fin.succAbove_last]
  --> ⊢ Integrable (fun x => g (x 7) * f fun i => x ((Fin.last 7).succAbove i)) volume ∧ (∫ (x : Config 8), g (x 7) * f fun i => x ((Fin.last 7).succAbove i)) = …
  exact ⟨m.integrable_comp_of_integrable (b.mul_prod a),(m.integral_comp' fun p=>g p.1*f p.2).trans (integral_prod_mul g f)⟩
def pr (f:Config 7→ℝ) (g:Space→ℝ) (x:Config 8):=g (x 7)*f fun i=>x i.castSucc
lemma prt {f g} (a:Test f) (b:Test g):Test (pr f g):=by
  refine ⟨(b.1.comp (by fun_prop)).mul (a.1.comp (by fun_prop)),?_⟩
  --> ⊢ HasCompactSupport (pr f g)
  obtain ⟨M,m⟩:=rad a.2
  --> M : ℝ;  m : ∀ (x : Config 7), f x ≠ 0 → ‖x‖ ≤ M
  obtain ⟨R,r⟩:=rad b.2
  --> R : ℝ;  r : ∀ (x : Space), g x ≠ 0 → ‖x‖ ≤ R
  refine .intro (isCompact_closedBall 0 (max M R)) fun x h=>?_
  --> x : Config 8;  h : x ∉ Metric.closedBall 0 (max M R)  ⊢ pr f g x = 0
  contrapose! h
  --> h : pr f g x ≠ 0  ⊢ x ∈ Metric.closedBall 0 (max M R)
  rw [mem_closedBall_zero_iff,pi_norm_le_iff_of_nonempty]
  --> ⊢ ∀ (b : Fin 8), ‖x b‖ ≤ max M R
  exact Fin.lastCases (le_max_of_le_right (r _ (left_ne_zero_of_mul h))) fun i=>le_max_of_le_left ((norm_le_pi_norm _ i).trans (m _ (right_ne_zero_of_mul h)))
lemma prk {f g} (a:Test f) (b:Test g) (x):kinetic (fun _=>1) (pr f g) x=g (x 7)^2*kinetic (fun _=>1) f (fun i=>x i.castSucc)+gradSq g (x 7)/2*f (fun i=>x i.castSucc)^2:=by
  have d:HasFDerivAt (pr f g) _ x:=((b.differentiable _).hasFDerivAt.comp x (Slice.one (7:Fin 8)).get.hasFDerivAt).mul ((a.differentiable _).hasFDerivAt.comp x SS.get.hasFDerivAt)
  --> d : HasFDerivAt (pr f g) ((g ∘ ⇑(Slice.one 7).get) x • (fderiv ℝ f fun i => x i.castSucc) ∘SL SS.get + (f fun i => x i.castSucc) • fderiv ℝ g ((Slice.one 7).get x) ∘SL (Slice.one 7).get) x
  have n (i:Fin 7):i.castSucc≠7:=by revert i;/-> ⊢ ∀ (i : Fin 7), i.castSucc ≠ 7 -/ decide
  have e (i:Fin 7) (v:Space):(fun j:Fin 7=>(Pi.single i.castSucc v:Config 8) j.castSucc)=Pi.single i v:=by funext j;/-> j : Fin 7  ⊢ Pi.single i.castSucc v j.castSucc = Pi.single i v j -/ simp [Pi.single_apply]
  unfold kinetic
  --> ⊢ ∑ i, ∑ k, (fderiv ℝ (pr f g) x) (Pi.single i (EuclideanSpace.single k 1)) ^ 2 / (2 * (fun x => 1) i) = g (x 7) ^ 2 * ∑ i, ∑ k, (fderiv ℝ f fun i => x i.castSucc) (Pi.single i (EuclideanSpace.single k 1)) ^ 2 / (2 * (fun x => 1) i) + …
  rw [Fin.sum_univ_castSucc,d.fderiv]
  congr 1
  --> ⊢ ∑ i, ∑ k, ((g ∘ ⇑(Slice.one 7).get) x • (fderiv ℝ f fun i => x i.castSucc) ∘SL SS.get + (f fun i => x i.castSucc) • fderiv ℝ g ((Slice.one 7).get x) ∘SL (Slice.one 7).get) (Pi.single i.castSucc (EuclideanSpace.single k 1)) ^ 2 / (2 * (fun x => 1) i.castSucc) = …
  · simp [SS,e,n,(n _).symm,Finset.mul_sum,mul_pow,mul_div_assoc]
  --> ⊢ ∑ k, ((g ∘ ⇑(Slice.one 7).get) x • (fderiv ℝ f fun i => x i.castSucc) ∘SL SS.get + (f fun i => x i.castSucc) • fderiv ℝ g ((Slice.one 7).get x) ∘SL (Slice.one 7).get) (Pi.single (Fin.last 7) (EuclideanSpace.single k 1)) ^ 2 / (2 * (fun x => 1) (Fin.last 7)) = …
  · simp [SS,n,←Pi.zero_def,gradSq,pd,unit,Fin.sum_univ_three];ring
lemma dadd (E) {f g:Config 8→ℝ} (a:Test f) (b:Test g) (h:∀x,f x*g x=0):∫x,den E (fun x=>f x-g x) x=(∫x,den E f x)+∫x,den E g x:=by
  have k {f g:Config 8→ℝ} (a:Test f) (b:Test g) (h:∀x,f x*g x=0) (v x):g x*pd v f x=0:=by
    have e:pd v (fun x=>f x*g x) x=0:=by simp [h,pd]
    rw [pd_mul a.differentiableAt b.differentiableAt] at e
    --> e : pd v f x * g x + f x * pd v g x = 0
    have:=h x
    --> this : f x * g x = 0
    exact (pow_eq_zero_iff two_ne_zero).1 (by linear_combination g x*pd v f x*e-pd v f x*pd v g x*this)
  rw [←integral_add (deni E a) (deni E b)]
  --> ⊢ ∫ (x : Config 8), den E (fun x => f x - g x) x = ∫ (a : Config 8), den E f a + den E g a
  congr 1;funext x
  --> x : Config 8  ⊢ den E (fun x => f x - g x) x = den E f x + den E g x
  have e (v):fderiv ℝ (fun x=>f x-g x) x v^2=fderiv ℝ f x v^2+fderiv ℝ g x v^2:=by
    have:=k b (a.pd v) (k a b h v) v x
    --> this : pd v f x * pd v g x = 0
    rw [fderiv_fun_sub a.differentiableAt b.differentiableAt]
    --> ⊢ (fderiv ℝ f x - fderiv ℝ g x) v ^ 2 = (fderiv ℝ f x) v ^ 2 + (fderiv ℝ g x) v ^ 2
    change (pd v f x-pd v g x)^2=pd v f x^2+pd v g x^2
    linarith
  simp only [den,kinetic,e,add_div,Finset.sum_add_distrib]
  linear_combination 2*(E-(molecule 8 4 nuclei).potential x)*h x
lemma dperm (E) {f:Config 8→ℝ} (a:Test f) (s:Equiv.Perm (Fin 8)):Test (fun x:Config 8=>f (x∘s))∧∫x,den E (fun x=>f (x∘s)) x=∫x,den E f x:=by
  constructor
  --> ⊢ Test fun x => f (x ∘ ⇑s)
  · exact ⟨a.1.comp (by unfold Function.comp;fun_prop),a.2.comp_homeomorph (Homeomorph.piCongrLeft (Y:=fun _=>Space) s).symm⟩
  --> ⊢ ∫ (x : Config 8), den E (fun x => f (x ∘ ⇑s)) x = ∫ (x : Config 8), den E f x
  rw [←integral_relabel s (den E f)]
  --> ⊢ ∫ (x : Config 8), den E (fun x => f (x ∘ ⇑s)) x = ∫ (x : Config 8), den E f (x ∘ ⇑s)
  congr 1;funext x
  --> x : Config 8  ⊢ den E (fun x => f (x ∘ ⇑s)) x = den E f (x ∘ ⇑s)
  simp only [den,molecule_potential_comp,kinetic_eq]
  --> ⊢ ∑ i, gradSqOf i (fun x => f (x ∘ ⇑s)) x / (2 * 1) + (molecule 8 4 nuclei).potential x * f (x ∘ ⇑s) ^ 2 - E * f (x ∘ ⇑s) ^ 2 = ∑ i, gradSqOf i f (x ∘ ⇑s) / (2 * 1) + (molecule 8 4 nuclei).potential x * f (x ∘ ⇑s) ^ 2 - E * f (x ∘ ⇑s) ^ 2
  rw [←Equiv.sum_comp s]
  --> ⊢ ∑ i, gradSqOf (s i) (fun x => f (x ∘ ⇑s)) x / (2 * 1) + … - E * f (x ∘ ⇑s) ^ 2 = …
  simp only [gradSqOf,pd_relabel]
set_option maxHeartbeats 2000000 in
lemma pau {f} (g) (P:Pauli 4 f):Pauli 4 fun x=>pr f g x-pr f g (x∘Equiv.swap 4 7)-pr f g (x∘Equiv.swap 5 7)-pr f g (x∘Equiv.swap 6 7):=by
  have e (x):pr f g x=g (x 7)*f ![x 0,x 1,x 2,x 3,x 4,x 5,x 6]:=by
    unfold pr;congr 2;funext i;/-> i : Fin 7  ⊢ x i.castSucc = ![x 0, x 1, x 2, x 3, x 4, x 5, x 6] i -/ fin_cases i<;>rfl
  have k (i j:Fin 7) (n:i≠j) (h:i.val<4↔j.val<4) (x:Config 8):pr f g (x∘Equiv.swap i.castSucc j.castSucc)= -pr f g x:=by
    have m (i:Fin 7):7≠i.castSucc:=by revert i;/-> n : i ≠ j;  h : ↑i < 4 ↔ ↑j < 4  ⊢ ∀ (i : Fin 7), 7 ≠ i.castSucc -/ decide
    simp only [pr,Function.comp,(Fin.castSucc_injective 7).swap_apply,Equiv.swap_apply_of_ne_of_ne (m i) (m j)]
    --> ⊢ (g (x 7) * f fun i_1 => x ((Equiv.swap i j) i_1).castSucc) = -(g (x 7) * f fun i => x i.castSucc)
    rw [←mul_neg,←P i j n h];/-> ⊢ … = g (x 7) * f ((fun i => x i.castSucc) ∘ ⇑(Equiv.swap i j)) -/ rfl
  intro i j n h x
  --> i j : Fin 8;  n : i ≠ j;  h : ↑i < 4 ↔ ↑j < 4;  x : Fin 8 → Space
  --> ⊢ (fun x => …) (x ∘ ⇑(Equiv.swap i j)) = -(fun x => pr f g x - pr f g (x ∘ ⇑(Equiv.swap 4 7)) - pr f g (x ∘ ⇑(Equiv.swap 5 7)) - pr f g (x ∘ ⇑(Equiv.swap 6 7))) x
  wlog l:i<j generalizing i j
  --> this : ∀ (i j : Fin 8), i ≠ j → (↑i < 4 ↔ ↑j < 4) → i < j → (fun x => pr f g x - pr f g (x ∘ ⇑(Equiv.swap 4 7)) - pr f g (x ∘ ⇑(Equiv.swap 5 7)) - pr f g (x ∘ ⇑(Equiv.swap 6 7))) (x ∘ ⇑(Equiv.swap i j)) = -(fun x => pr f g x - pr f g (x ∘ ⇑(Equiv.swap 4 7)) - pr f g (x ∘ ⇑(Equiv.swap 5 7)) - pr f g (x ∘ ⇑(Equiv.swap 6 7))) x
  --> l : ¬i < j
  · rw [Equiv.swap_comm i j];/-> ⊢ … (x ∘ ⇑(Equiv.swap j i)) = … -/ exact this j i n.symm h.symm (by omega)
  --> l : i < j
  have K:=fun i j n h=>And.intro (k i j n h x) (And.intro (k i j n h (x∘Equiv.swap 4 7)) (And.intro (k i j n h (x∘Equiv.swap 5 7)) (k i j n h (x∘Equiv.swap 6 7))))
  have a:=K 4 5 (by decide) (by decide)
  have b:=K 4 6 (by decide) (by decide)
  have c:=K 5 6 (by decide) (by decide)
  have d:=K ⟨i.val%7,Nat.mod_lt _ (by decide)⟩ ⟨j.val%7,Nat.mod_lt _ (by decide)⟩
  clear K k
  simp [e,Equiv.swap_apply_def] at a b c
  --> a : g (x 7) * f ![x 0, x 1, x 2, x 3, x 5, x 4, x 6] = -(g (x 7) * f ![x 0, x 1, x 2, x 3, x 4, x 5, x 6]) ∧ g (x 4) * f ![x 0, x 1, x 2, x 3, x 5, x 7, x 6] = -(g (x 4) * f ![x 0, x 1, x 2, x 3, x 7, x 5, x 6]) ∧ g (x 5) * f ![x 0, x 1, x 2, x 3, x 7, x 4, x 6] = -(g (x 5) * f ![x 0, x 1, x 2, x 3, x 4, x 7, x 6]) ∧ g (x 6) * f ![x 0, x 1, x 2, x 3, x 5, x 4, x 7] = -(g (x 6) * f ![x 0, x 1, x 2, x 3, x 4, x 5, x 7])
  --> b : g (x 7) * f ![x 0, x 1, x 2, x 3, x 6, x 5, x 4] = -(g (x 7) * f ![x 0, x 1, x 2, x 3, x 4, x 5, x 6]) ∧ g (x 4) * f ![x 0, x 1, x 2, x 3, x 6, x 5, x 7] = -(g (x 4) * f ![x 0, x 1, x 2, x 3, x 7, x 5, x 6]) ∧ g (x 5) * f ![x 0, x 1, x 2, x 3, x 6, x 7, x 4] = -(g (x 5) * f ![x 0, x 1, x 2, x 3, x 4, x 7, x 6]) ∧ g (x 6) * f ![x 0, x 1, x 2, x 3, x 7, x 5, x 4] = -(g (x 6) * f ![x 0, x 1, x 2, x 3, x 4, x 5, x 7])
  --> c : g (x 7) * f ![x 0, x 1, x 2, x 3, x 4, x 6, x 5] = -(g (x 7) * f ![x 0, x 1, x 2, x 3, x 4, x 5, x 6]) ∧ g (x 4) * f ![x 0, x 1, x 2, x 3, x 7, x 6, x 5] = -(g (x 4) * f ![x 0, x 1, x 2, x 3, x 7, x 5, x 6]) ∧ g (x 5) * f ![x 0, x 1, x 2, x 3, x 4, x 6, x 7] = -(g (x 5) * f ![x 0, x 1, x 2, x 3, x 4, x 7, x 6]) ∧ g (x 6) * f ![x 0, x 1, x 2, x 3, x 4, x 7, x 5] = -(g (x 6) * f ![x 0, x 1, x 2, x 3, x 4, x 5, x 7])
  fin_cases i<;>fin_cases j<;>first | exact absurd l (by decide) | exact absurd h (by decide) | (simp [e,Equiv.swap_apply_def] at d ⊢;linarith)
lemma low (e:ℝ) (he:0<e):GG 8<GG 7+9*e:=by
  obtain ⟨f,a,P,l⟩:∃f,Test f∧Pauli 4 f∧(molecule 7 4 nuclei).energy f<(GG 7+e)*∫x,f x^2:=by
    by_contra! h
    --> h : ∀ (f : (Fin 7 → Space) → ℝ), Test f → Pauli 4 f → (GG 7 + e) * ∫ (x : Fin 7 → Space), f x ^ 2 ≤ (molecule 7 4 nuclei).energy f
    --> ⊢ False
    have:GG 7+e≤GG 7:=(regular_molecule 7 4 nuclei).le_groundEnergy_iff.2 h
    linarith
  obtain ⟨M,m⟩:=rad a.2
  --> M : ℝ;  m : ∀ (x : Fin 7 → Space), f x ≠ 0 → ‖x‖ ≤ M
  obtain ⟨g,b,k,r⟩:=far (M+1/e) e he
  --> g : Space → ℝ;  b : Test g;  k : ∫ (x : Space), gradSq g x < e * ∫ (x : Space), g x ^ 2
  --> r : ∀ (x : Space), g x ≠ 0 → M + 1 / e ≤ ‖x‖
  have ie:0<1/e:=by positivity
  have T:=prt a b
  --> T : Test (pr f g)
  have sep (x) (h:pr f g x≠0) (j:Fin 7):‖x j.castSucc‖+1/e≤‖x 7‖:=by
    linarith [r _ (left_ne_zero_of_mul h),(norm_le_pi_norm _ j).trans (m _ (right_ne_zero_of_mul h))]
  have N:∫x,den (GG 7+9*e) (pr f g) x<0:=by
    have u:=fub _ (fun x=>g x^2) (deni (GG 7+e) a) (by fun_prop)
    --> u : Integrable (fun x => g (x 7) ^ 2 * den (GG 7 + e) f fun i => x i.castSucc) volume ∧ (∫ (x : Config 8), g (x 7) ^ 2 * den (GG 7 + e) f fun i => x i.castSucc) = (∫ (x : Space), g x ^ 2) * ∫ (x : Config 7), den (GG 7 + e) f x
    have v:=fub (fun x=>f x^2) (fun x=>gradSq g x/2-e*g x^2) (by fun_prop) (by fun_prop)
    --> v : Integrable (fun x => (gradSq g (x 7) / 2 - e * g (x 7) ^ 2) * (f fun i => x i.castSucc) ^ 2) volume ∧ ∫ (x : Config 8), (gradSq g (x 7) / 2 - e * g (x 7) ^ 2) * (f fun i => x i.castSucc) ^ 2 = (∫ (x : Space), gradSq g x / 2 - e * g x ^ 2) * ∫ (x : Config 7), f x ^ 2
    refine (integral_mono (deni _ T) (u.1.add v.1) fun x=>?_).trans_lt ?_
    --> x : Config 8
    --> ⊢ den (GG 7 + 9 * e) (pr f g) x ≤ ((fun x => g (x 7) ^ 2 * den (GG 7 + e) f fun i => x i.castSucc) + fun x => (gradSq g (x 7) / 2 - e * g (x 7) ^ 2) * (f fun i => x i.castSucc) ^ 2) x
    · have:(vv (x 7)+∑j:Fin 7,1/‖x 7-x j.castSucc‖)*pr f g x^2≤(0+∑j:Fin 7,e)*pr f g x^2:=by
        by_cases z:pr f g x=0
        --> z : pr f g x = 0
        · simp [z]
        --> z : ¬pr f g x = 0
        gcongr with j
        --> ⊢ vv (x 7) ≤ 0
        · simp only [vv,neg_div,←neg_add,neg_nonpos];/-> ⊢ 0 ≤ 14 / ‖x 7 - cA‖ + 7 / ‖x 7 - cB‖ -/ positivity
        --> j : Fin 7;  a✝ : j ∈ Finset.univ  ⊢ 1 / ‖x 7 - x j.castSucc‖ ≤ e
        · have q:1/e≤‖x 7-x j.castSucc‖:=by linarith [sep x z j,norm_sub_norm_le (x 7) (x j.castSucc)]
          simpa using one_div_le_one_div_of_le ie q
      rw [Fin.sum_univ_seven fun _=>e] at this
      --> this : (vv (x 7) + ∑ j, 1 / ‖x 7 - x j.castSucc‖) * pr f g x ^ 2 ≤ (0 + (e + e + e + e + e + e + e)) * pr f g x ^ 2
      simp only [den,prk a b,pot,Pi.add_apply,pr] at this ⊢
      --> this : … * (g (x 7) * f fun i => x i.castSucc) ^ 2 ≤ (0 + (e + e + e + e + e + e + e)) * (g (x 7) * f fun i => x i.castSucc) ^ 2
      --> ⊢ (long)
      linarith
    --> ⊢ ∫ (x : Config 8), ((fun x => g (x 7) ^ 2 * den (GG 7 + e) f fun i => x i.castSucc) + fun x => (gradSq g (x 7) / 2 - e * g (x 7) ^ 2) * (f fun i => x i.castSucc) ^ 2) x < 0
    · rw [integral_add' u.1 v.1,u.2,v.2,dene _ a,integral_sub (by fun_prop) (by fun_prop),integral_div,integral_const_mul]
      --> ⊢ (∫ (x : Space), g x ^ 2) * ((molecule 7 4 nuclei).energy f - (GG 7 + e) * ∫ (x : Config 7), f x ^ 2) + ((∫ (a : Space), gradSq g a) / 2 - e * ∫ (a : Space), g a ^ 2) * ∫ (x : Config 7), f x ^ 2 < 0
      have p:0≤∫x,gradSq g x:=by unfold gradSq;/-> ⊢ 0 ≤ ∫ (x : Space), ∑ k, pd (unit k) g x ^ 2 -/ positivity
      exact add_neg_of_neg_of_nonpos (mul_neg_of_pos_of_neg (pos_of_mul_pos_right (p.trans_lt k) he.le) (by linarith)) (mul_nonpos_of_nonpos_of_nonneg (by linarith) (by positivity))
  have D:=fun j=>dperm (GG 7+9*e) T (Equiv.swap j 7)
  --> D : ∀ (j : Fin 8), (Test fun x => pr f g (x ∘ ⇑(Equiv.swap j 7))) ∧ ∫ (x : Config 8), den (GG 7 + 9 * e) (fun x => pr f g (x ∘ ⇑(Equiv.swap j 7))) x = ∫ (x : Config 8), den (GG 7 + 9 * e) (pr f g) x
  have t1:=T.sub (D 4).1
  --> t1 : Test fun x => pr f g x - pr f g (x ∘ ⇑(Equiv.swap 4 7))
  have t2:=t1.sub (D 5).1
  --> t2 : Test fun x => pr f g x - pr f g (x ∘ ⇑(Equiv.swap 4 7)) - pr f g (x ∘ ⇑(Equiv.swap 5 7))
  have t3:=t2.sub (D 6).1
  --> t3 : Test fun x => pr f g x - pr f g (x ∘ ⇑(Equiv.swap 4 7)) - pr f g (x ∘ ⇑(Equiv.swap 5 7)) - pr f g (x ∘ ⇑(Equiv.swap 6 7))
  have Z (x y:Config 8) (i j:Fin 7) (p:x i.castSucc=y 7) (q:y j.castSucc=x 7):pr f g x*pr f g y=0:=by
    by_contra h
    --> h : ¬pr f g x * pr f g y = 0  ⊢ False
    have u:=sep x (left_ne_zero_of_mul h) i
    --> u : ‖x i.castSucc‖ + 1 / e ≤ ‖x 7‖
    have v:=sep y (right_ne_zero_of_mul h) j
    --> v : ‖y j.castSucc‖ + 1 / e ≤ ‖y 7‖
    rw [p] at u;rw [q] at v;/-> u : ‖y 7‖ + 1 / e ≤ ‖x 7‖;  v : ‖x 7‖ + 1 / e ≤ ‖y 7‖ -/ linarith
  apply (regular_molecule 8 4 nuclei).groundEnergy_lt (t3.admits (pau g P))
  --> ⊢ ((molecule 8 4 nuclei).energy fun x => pr f g x - pr f g (x ∘ ⇑(Equiv.swap 4 7)) - pr f g (x ∘ ⇑(Equiv.swap 5 7)) - pr f g (x ∘ ⇑(Equiv.swap 6 7))) < (GG 7 + 9 * e) * ∫ (x : Config 8), (pr f g x - pr f g (x ∘ ⇑(Equiv.swap 4 7)) - pr f g (x ∘ ⇑(Equiv.swap 5 7)) - pr f g (x ∘ ⇑(Equiv.swap 6 7))) ^ 2
  rw [←sub_neg,←dene _ t3,dadd _ t2 (D 6).1,dadd _ t1 (D 5).1,dadd _ T (D 4).1,(D 4).2,(D 5).2,(D 6).2]
  --> ⊢ (((∫ (x : Config 8), den (GG 7 + 9 * e) (pr f g) x) + ∫ (x : Config 8), den (GG 7 + 9 * e) (pr f g) x) + ∫ (x : Config 8), den (GG 7 + 9 * e) (pr f g) x) + ∫ (x : Config 8), den (GG 7 + 9 * e) (pr f g) x < 0
  · linarith
  --> ⊢ ∀ (x : Config 8), pr f g x * pr f g (x ∘ ⇑(Equiv.swap 4 7)) = 0
  · exact fun x=>Z _ _ 4 4 rfl rfl
  --> ⊢ ∀ (x : Config 8), (pr f g x - pr f g (x ∘ ⇑(Equiv.swap 4 7))) * pr f g (x ∘ ⇑(Equiv.swap 5 7)) = 0
  · intro x;/-> x : Config 8 -/ linear_combination Z x (x∘Equiv.swap 5 7) 5 5 rfl rfl-Z (x∘Equiv.swap 4 7) (x∘Equiv.swap 5 7) 5 4 rfl rfl
  --> ⊢ ∀ (x : Config 8), (… - pr f g (x ∘ ⇑(Equiv.swap 5 7))) * pr f g (x ∘ ⇑(Equiv.swap 6 7)) = 0
  · intro x;linear_combination Z x (x∘Equiv.swap 6 7) 6 6 rfl rfl-Z (x∘Equiv.swap 4 7) (x∘Equiv.swap 6 7) 6 4 rfl rfl-Z (x∘Equiv.swap 5 7) (x∘Equiv.swap 6 7) 6 5 rfl rfl
end
end

-- Module Main
theorem Facts.A (h : _root_.Facts) : A.Facts :=
  ⟨h.1, trivial⟩
section
theorem main : Facts → Claim (0) ∧ ¬Claim (63.2881) := fun h => by
  --> ⊢ Claim 0 ∧ ¬Claim 63.2881
  change 0≤GG 7-GG 8 ∧ ¬ (63.2881≤GG 7-GG 8)
  constructor
  --> ⊢ 0 ≤ GG 7 - GG 8
  · by_contra! k
    --> k : GG 7 - GG 8 < 0  ⊢ False
    linarith [low ((GG 8-GG 7)/9) (by linarith)]
  --> ⊢ ¬63.2881 ≤ GG 7 - GG 8
  · linarith [upp h.A]
end
```
